# PO: electron repulsion: bounds proved in Lean

## Problem

I want rigorous lower and upper bounds on the electrons' repulsion energy in the ground state of PO with its nuclei 2.838 bohr apart. That is the mean of 1/rᵢⱼ summed over the pairs of electrons, in hartree. The Hamiltonian is the nonrelativistic Coulomb one, with fixed point nuclei, whose positions the Lean file below gives in bohr. If the lowest level is degenerate, I want the least value over its real wave functions.

## Result

The exact value is between 0.0 and 337.369.

## The claim in Lean 4

```lean
import Mathlib

open MeasureTheory

abbrev Space := EuclideanSpace ℝ (Fin 3)

/-- `N` quantum particles: their masses, their potential energy, and a condition on their wave function. -/
structure Particles (N : ℕ) where
  mass : Fin N → ℝ
  potential : (Fin N → Space) → ℝ
  Allowed : ((Fin N → Space) → ℝ) → Prop

def Particles.IsState {N : ℕ} (S : Particles N) (ψ : (Fin N → Space) → ℝ) : Prop :=
  ContDiff ℝ (⊤ : ℕ∞) ψ ∧ HasCompactSupport ψ ∧ S.Allowed ψ ∧ ∫ x, ψ x ^ 2 = 1

noncomputable def kinetic {N : ℕ} (mass : Fin N → ℝ) (ψ : (Fin N → Space) → ℝ)
    (x : Fin N → Space) : ℝ :=
  ∑ i, ∑ k, fderiv ℝ ψ x (Pi.single i (EuclideanSpace.single k 1)) ^ 2 / (2 * mass i)

noncomputable def Particles.energy {N : ℕ} (S : Particles N) (ψ : (Fin N → Space) → ℝ) : ℝ :=
  ∫ x, (kinetic S.mass ψ x + S.potential x * ψ x ^ 2)

noncomputable def Particles.groundEnergy {N : ℕ} (S : Particles N) : ℝ :=
  sInf (S.energy '' {ψ | S.IsState ψ})

/-- The Pauli principle for electrons, of which the first `up` have spin up and the rest spin down. -/
def Pauli {N : ℕ} (up : ℕ) (ψ : (Fin N → Space) → ℝ) : Prop :=
  ∀ i j : Fin N, i ≠ j → (i.val < up ↔ j.val < up) → ∀ x, ψ (x ∘ Equiv.swap i j) = -ψ x

/-- The Coulomb energy of electrons at `x`, among nuclei given as (charge, position). -/
noncomputable def coulomb {N : ℕ} (nuclei : List (ℝ × Space)) (x : Fin N → Space) : ℝ :=
  ∑ i, ((∑ j ∈ Finset.Iio i, 1 / ‖x i - x j‖) - (nuclei.map fun n => n.1 / ‖x i - n.2‖).sum)

/-- The Coulomb repulsion of the nuclei, with each pair counted once. -/
noncomputable def nuclearRepulsion : List (ℝ × Space) → ℝ
  | [] => 0
  | n :: rest => (rest.map fun m => n.1 * m.1 / ‖n.2 - m.2‖).sum + nuclearRepulsion rest

/-- `N` electrons, `up` of them with spin up, among fixed nuclei. -/
noncomputable def molecule (N up : ℕ) (nuclei : List (ℝ × Space)) : Particles N where
  mass _ := 1
  potential x := coulomb nuclei x + nuclearRepulsion nuclei
  Allowed := Pauli up

/-- The same particles, with a further condition on their wave function. -/
def Particles.restrict {N : ℕ} (S : Particles N) (P : ((Fin N → Space) → ℝ) → Prop) : Particles N :=
  { S with Allowed := fun ψ => S.Allowed ψ ∧ P ψ }

/-- The same particles, with `V` added to their potential energy. -/
def Particles.perturb {N : ℕ} (S : Particles N) (V : (Fin N → Space) → ℝ) : Particles N :=
  { S with potential := fun x => S.potential x + V x }

/-- The energy levels, by the min-max principle. They are counted from 0, with multiplicity. -/
noncomputable def Particles.level {N : ℕ} (S : Particles N) (k : ℕ) : ℝ :=
  sInf {E | ∃ ψ : Fin (k + 1) → (Fin N → Space) → ℝ, ∀ c : Fin (k + 1) → ℝ, ∑ a, c a ^ 2 = 1 →
    S.IsState (∑ a, c a • ψ a) ∧ S.energy (∑ a, c a • ψ a) ≤ E}

noncomputable def mean {N : ℕ} (f ψ : (Fin N → Space) → ℝ) : ℝ :=
  ∫ x, f x * ψ x ^ 2

/-- The value of `A` in the ground state, or its least value if there are several: the lower limit of
`A ψ` as the energy of `ψ` tends to the lowest. -/
noncomputable def Particles.groundValue {N : ℕ} (S : Particles N) (A : ((Fin N → Space) → ℝ) → ℝ) : ℝ :=
  sSup {a | ∃ ε > 0, ∀ ψ, S.IsState ψ → S.energy ψ ≤ S.groundEnergy + ε → a ≤ A ψ}

/-- The sum of `g` of the distance over the pairs of electrons, with each pair counted once. -/
noncomputable def pairSum {N : ℕ} (g : ℝ → ℝ) (x : Fin N → Space) : ℝ :=
  ∑ i, ∑ j ∈ Finset.Iio i, g ‖x i - x j‖

noncomputable def nuclei : List (ℝ × Space) :=
  [(15, !₂[0, 0, -0.987]), (8, !₂[0, 0, 1.851])]

noncomputable def quantity : ℝ :=
  (molecule 23 12 nuclei).groundValue (mean (pairSum fun r => 1 / r))

def Claim (bound : ℝ) : Prop :=
  bound ≤ quantity
```

## Numerical facts

These assertions were checked in ball arithmetic. The proof assumes them, as the proposition `Facts` about exact real numbers, with their definitions in the namespace `Numerics`. A body of `...` stands for an array in the certificate.

```python
# Left out here: 65 repetitive lines, which define qm_gauss_derivative, qm_gauss_coefficient, qm_boys_down, qm_hermite_coulomb, qm_expansion, qm_product, qm_overlap, qm_slopes, qm_triple, ex, cen, co.

@table(96,96)
def ee(p: Nat, q: Nat) -> Real:
    return ex(p)+ex(q)
def ov(p: Nat, q: Nat, k: Nat) -> Real:
    return qm_overlap(ex(p),cen(p,k),0,ex(q),cen(q,k),0)
def sl(p: Nat, q: Nat, k: Nat) -> Real:
    return qm_slopes(ex(p),cen(p,k),0,ex(q),cen(q,k),0)
def pr(p: Nat, q: Nat, k: Nat) -> Real:
    return qm_product(ex(p),cen(p,k),0,ex(q),cen(q,k),0,0)
@table(96,96)
def KK(p: Nat, q: Nat) -> Real:
    return pr(p,q,0)*pr(p,q,1)*pr(p,q,2)
@table(96,96)
def SS(p: Nat, q: Nat) -> Real:
    return ov(p,q,0)*ov(p,q,1)*ov(p,q,2)
@table(96,96,3)
def pc(p: Nat, q: Nat, k: Nat) -> Real:
    return (ex(p)*cen(p,k)+ex(q)*cen(q,k))/ee(p,q)
def nu(p: Nat, q: Nat, z: Real) -> Real:
    return 2*pi/ee(p,q)*KK(p,q)*boys(0,ee(p,q)*(pc(p,q,0)**2+pc(p,q,1)**2+(pc(p,q,2)-z)**2))
@table(96,96)
def HH(p: Nat, q: Nat) -> Real:
    return (sl(p,q,0)*ov(p,q,1)*ov(p,q,2)+ov(p,q,0)*sl(p,q,1)*ov(p,q,2)+ov(p,q,0)*ov(p,q,1)*sl(p,q,2))/2-15*nu(p,q,-0.987)-8*nu(p,q,1.851)
def GG(p: Nat, q: Nat, r: Nat, s: Nat) -> Real:
    return 2*pi**2*sqrt(pi/(ee(p,q)+ee(r,s)))/(ee(p,q)*ee(r,s))*KK(p,q)*KK(r,s)*boys(0,ee(p,q)*ee(r,s)/(ee(p,q)+ee(r,s))*((pc(p,q,0)-pc(r,s,0))**2+(pc(p,q,1)-pc(r,s,1))**2+(pc(p,q,2)-pc(r,s,2))**2))
@table(12,12)
def W0(i: Nat, j: Nat) -> Real:
    return sum(co(0,j,p)*sum(SS(p,q)*co(0,i,q) for q in range(96)) for p in range(96))-sum(W0(k,j)*W0(k,i)/W0(k,k) for k in range(i))
@table(12,96)
def U0(i: Nat, p: Nat) -> Real:
    return (co(0,i,p)-sum(W0(k,i)/sqrt(W0(k,k))*U0(k,p) for k in range(i)))/sqrt(W0(i,i))
@table(96,96)
def D0(p: Nat, q: Nat) -> Real:
    return sum(U0(i,p)*U0(i,q) for i in range(12))
@table(12,12)
def W1(i: Nat, j: Nat) -> Real:
    return sum(co(1,j,p)*sum(SS(p,q)*co(1,i,q) for q in range(96)) for p in range(96))-sum(W1(k,j)*W1(k,i)/W1(k,k) for k in range(i))
@table(12,96)
def U1(i: Nat, p: Nat) -> Real:
    return (co(1,i,p)-sum(W1(k,i)/sqrt(W1(k,k))*U1(k,p) for k in range(i)))/sqrt(W1(i,i))
@table(96,96)
def D1(p: Nat, q: Nat) -> Real:
    return sum(U1(i,p)*U1(i,q) for i in range(11))
@table(96,96,96,96)
def GT(p: Nat, q: Nat, r: Nat, s: Nat) -> Real:
    return GG(p,q,r,s) if q<=p and s<=r else 0
assert all(0<ex(p) for p in range(96))
assert all(0<W0(i,i) for i in range(12))
assert all(0<W1(i,i) for i in range(11))
assert sum((D0(p,q)+D1(p,q))*HH(p,q) for p in range(96) for q in range(96))+sum(((D0(p,q)+D1(p,q))*(D0(r,s)+D1(r,s))-D0(p,s)*D0(q,r)-D1(p,s)*D1(q,r))*GT(max(p,q),min(p,q),max(r,s),min(r,s)) for p in range(96) for q in range(96) for r in range(96) for s in range(96))/2 < -457.82
```

The certificate's arrays, by value or by size: ex: 96; cen: 96 × 3; co: 2 × 12 × 96.

## Proof

Comments that start with `-->` or `/->` are Lean's own output: what is new in the first goal and its hypotheses before the next tactic, apart from very long entries. In them, … is a subterm that hasn't changed since that goal or hypothesis was last shown.

```lean
-- Left out here: 1341 repetitive declarations (Config, unit, unitOf, …, cB).
section
noncomputable section
open QM Numerics
def vv (y:Space):ℝ := -15*(1/‖y-cA‖)+ -8*(1/‖y-cB‖)
@[fun_prop] lemma wv : Weight vv := by unfold vv; fun_prop
lemma vve (y:Space) : -(nuclei.map fun n => n.1/‖y-n.2‖).sum=vv y := by
  simp [nuclei,vv,cA,cB]; /-> ⊢ -(8 / ‖y - !₂[0, 0, 1.851]‖) + -(15 / ‖y - !₂[0, 0, -0.987]‖) = -(15 * ‖y - !₂[0, 0, -0.987]‖⁻¹) + -(8 * ‖y - !₂[0, 0, 1.851]‖⁻¹) -/ ring
def bas (p:ℕ) := gto (ex p) !₂[cen p 0,cen p 1,cen p 2] (fun _=>0)
lemma upp (h:Up.Facts) : (molecule 23 12 nuclei).groundEnergy < nuclearRepulsion nuclei-457.82 := by
  obtain ⟨a,b,c,d⟩ := h
  --> a : ∀ p < 96, 0 < ex p;  b : ∀ i < 12, 0 < W0 i i;  c : ∀ i < 11, 0 < W1 i i
  --> d : ∑ p ∈ Finset.range 96, ∑ q ∈ Finset.range 96, (D0 p q + D1 p q) * HH p q + (∑ p ∈ Finset.range 96, ∑ q ∈ Finset.range 96, ∑ r ∈ Finset.range 96, ∑ s ∈ Finset.range 96, ((D0 p q + D1 p q) * (D0 r s + D1 r s) - D0 p s * D0 q r - D1 p s * D1 q r) * GT (max p q) (min p q) (max r s) (min r s)) / 2 < -457.82 ∧ True
  have t : ∀p<96,Trial (bas p) := fun p hp => by have := a p hp; unfold bas; /-> p : ℕ;  hp : p < 96;  this : 0 < ex p  ⊢ Trial (gto (ex p) !₂[cen p 0, cen p 1, cen p 2] fun x => 0) -/ fun_prop (disch := assumption)
  have ap {p q} (hp:p<96) (hq:q<96) := add_pos (a p hp) (a q hq)
  --> ap : ∀ {p q : ℕ}, p < 96 → q < 96 → 0 < ex p + ex q
  have S : ∀p<96,∀q<96,∫y,bas p y*bas q y=SS p q := by
    intro p hp q hq
    --> p : ℕ;  hp : p < 96;  q : ℕ;  hq : q < 96
    unfold bas
    --> ⊢ ∫ (y : Space), gto (ex p) !₂[cen p 0, cen p 1, cen p 2] (fun x => 0) y * gto (ex q) !₂[cen q 0, cen q 1, cen q 2] (fun x => 0) y = SS p q
    rw [gto_overlap (ap hp hq),Fin.prod_univ_three]; /-> ⊢ qm_overlap (ex p) (!₂[cen p 0, cen p 1, cen p 2].ofLp 0) 0 (ex q) (!₂[cen q 0, cen q 1, cen q 2].ofLp 0) 0 * qm_overlap (ex p) (!₂[cen p 0, cen p 1, cen p 2].ofLp 1) 0 (ex q) (!₂[cen q 0, cen q 1, cen q 2].ofLp 1) 0 * qm_overlap (ex p) (!₂[cen p 0, cen p 1, cen p 2].ofLp 2) 0 (ex q) (!₂[cen q 0, cen q 1, cen q 2].ofLp 2) 0 = SS p q -/ rfl
  have H : ∀p<96,∀q<96,form₁ vv (bas p) (bas q)=HH p q := by
    intro p hp q hq
    --> p : ℕ;  hp : p < 96;  q : ℕ;  hq : q < 96
    have := t p hp
    --> this : Trial (bas p)
    have := t q hq
    --> this : Trial (bas q)
    rw [form₁_eq wv (t p hp) (t q hq)]
    --> ⊢ ∑ k, (∫ (x : Space), pd (unit k) (bas p) x * pd (unit k) (bas q) x) / 2 + ∫ (x : Space), vv x * (bas p x * bas q x) = HH p q
    simp only [vv,add_mul,mul_assoc]
    --> ⊢ … + ∫ (x : Space), -15 * (1 / ‖x - cA‖ * (bas p x * bas q x)) + -8 * (1 / ‖x - cB‖ * (bas p x * bas q x)) = HH p q
    rw [integral_add (by fun_prop) (by fun_prop)]
    --> ⊢ … + ((∫ (a : Space), -15 * (1 / ‖a - cA‖ * (bas p a * bas q a))) + ∫ (a : Space), -8 * (1 / ‖a - cB‖ * (bas p a * bas q a))) = HH p q
    simp only [integral_const_mul,bas,gto_coulomb (ap hp hq),gto_slopes (ap hp hq),Fin.sum_univ_three,Fin.prod_univ_three]
    simp [hermiteSum,hermiteCoulomb_zero,productCentre,cA,cB,HH,nu,sl,ov,KK,pr,pc,ee]
    ring
  have G : ∀p<96,∀q<96,∀r<96,∀s<96,∫y,∫z,(bas p*bas q) y*(bas r*bas s) z/‖y-z‖=GG p q r s := by
    intro p hp q hq r hr s hs
    --> p : ℕ;  hp : p < 96;  q : ℕ;  hq : q < 96;  r : ℕ;  hr : r < 96;  s : ℕ;  hs : s < 96
    simp only [Pi.mul_apply,bas]
    --> ⊢ ∫ (y : Space) (z : Space), gto (ex p) !₂[cen p 0, cen p 1, cen p 2] (fun x => 0) y * gto (ex q) !₂[cen q 0, cen q 1, cen q 2] (fun x => 0) y * (gto (ex r) !₂[cen r 0, cen r 1, cen r 2] (fun x => 0) z * gto (ex s) !₂[cen s 0, cen s 1, cen s 2] (fun x => 0) z) / ‖y - z‖ = GG p q r s
    rw [gto_repulsion (ap hp hq) (ap hr hs)]
    simp [hermiteSum,hermiteCoulomb_zero,productCentre,GG,KK,pr,pc,ee,mul_assoc]
  have A := orbitals_of_gramSchmidt (n:=12) t SS (co 0) W0 (U:=U0) S (fun _ _ _ _=>by rw [W0]) (fun _ _=>by rw [U0]) b
  --> A : Orbitals 12 (combine 96 bas U0)
  have B := orbitals_of_gramSchmidt (n:=11) t SS (co 1) W1 (U:=U1) S (fun _ _ _ _=>by rw [W1]) (fun _ _=>by rw [U1]) c
  --> B : Orbitals 11 (combine 96 bas U1)
  have e := (elements_molecule 23 12 nuclei).density t (P:=D0) (Q:=D1) A B rfl (fun _ _=>rfl) (fun _ _=>rfl)
  obtain ⟨x,y,z⟩ := occupy_spec (N:=23) A B rfl
  --> x : Trial (occupy 23 12 (combine 96 bas U0) (combine 96 bas U1))
  --> y : Pauli 12 (occupy 23 12 (combine 96 bas U0) (combine 96 bas U1))
  --> z : ∫ (x : Config 23), occupy 23 12 (combine 96 bas U0) (combine 96 bas U1) x ^ 2 = 1
  apply (regular_molecule 23 12 nuclei).groundEnergy_lt ((smoothable_pauli 12).admits x y)
  --> ⊢ (molecule 23 12 nuclei).energy (occupy 23 12 (combine 96 bas U0) (combine 96 bas U1)) < (nuclearRepulsion nuclei - 457.82) * ∫ (x : Config 23), occupy 23 12 (combine 96 bas U0) (combine 96 bas U1) x ^ 2
  rw [z,←form_self,e]
  simp only [vve]
  have k {n a b c d:ℝ} (h:c+d/2 < -457.82) (x:a=c) (y:b=d) : n+a+b/2<(n-457.82)*1 := by linarith
  have j {f g:ℕ→ℝ} (h:∀p<96,f p=g p) := Finset.sum_congr rfl fun p hp=>h p (Finset.mem_range.1 hp)
  --> j : ∀ {f g : ℕ → ℝ}, (∀ p < 96, f p = g p) → (Finset.range 96).sum f = (Finset.range 96).sum g
  --> ⊢ (long)
  refine k d.1 (j fun p hp=>j fun q hq=>?_) (j fun p hp=>j fun q hq=>j fun r hr=>j fun s hs=>?_)
  --> p : ℕ;  hp : p < 96;  q : ℕ;  hq : q < 96
  --> ⊢ (D0 p q + D1 p q) * form₁ (fun y => vv y) (bas p) (bas q) = (D0 p q + D1 p q) * HH p q
  · rw [←H p hp q hq]
  --> p : ℕ;  hp : p < 96;  q : ℕ;  hq : q < 96;  r : ℕ;  hr : r < 96;  s : ℕ;  hs : s < 96
  --> ⊢ ((D0 p q + D1 p q) * (D0 r s + D1 r s) - D0 p s * D0 q r - D1 p s * D1 q r) * ∫ (y : Space) (z : Space), (bas p * bas q) y * (bas r * bas s) z / ‖y - z‖ = ((D0 p q + D1 p q) * (D0 r s + D1 r s) - D0 p s * D0 q r - D1 p s * D1 q r) * GT (max p q) (min p q) (max r s) (min r s)
  · rw [GT,if_pos ⟨min_le_max,min_le_max⟩,←G _ (by omega) _ (by omega) _ (by omega) _ (by omega)]
    --> ⊢ … = … * ∫ (y : Space) (z : Space), (bas (max p q) * bas (min p q)) y * (bas (max r s) * bas (min r s)) z / ‖y - z‖
    have m (i j:ℕ) : bas (max i j)*bas (min i j)=bas i*bas j := by
      rcases le_total i j with h|h <;> simp [h,mul_comm]
    rw [m,m]
end
end

-- Module Po
section
noncomputable section
open QM
def hpo (u v:ℝ) : List ℝ→ℝ
  | [] => 0
  | c::l => c*v^l.length+u*hpo u v l
lemma hp_pos (l:List ℝ) {u v:ℝ} (a:0 ≤ u) (b:0 ≤ v) (h:l.Forall (0 ≤ ·)) : 0 ≤ hpo u v l := by
  induction l with
  --> h : List.Forall (fun x => 0 ≤ x) []  ⊢ 0 ≤ hpo u v []
  | nil => exact le_rfl
  | cons c l i =>
    --> c : ℝ;  i : List.Forall (fun x => 0 ≤ x) l → 0 ≤ hpo u v l;  h : List.Forall (fun x => 0 ≤ x) (c :: l)
    --> ⊢ 0 ≤ hpo u v (c :: l)
    rw [List.forall_cons] at h
    --> h : 0 ≤ c ∧ List.Forall (fun x => 0 ≤ x) l
    exact add_nonneg (mul_nonneg h.1 (pow_nonneg b _)) (mul_nonneg a (i h.2))
def pp (z:ℝ):ℝ := 153741*z^2/1000000 - 211244033*z/500000000 + 656300122629/1000000000000
def qq (z:ℝ):ℝ := 167047*z^2/1000000 - 87408911*z/500000000 + 1043706720743/1000000000000
def PP (z:ℝ):ℝ := 153741*z^3/1000000 - 270745699*z^2/1000000000 + 239304401487*z/1000000000000 + 647768221034823/1000000000000000
def QQ (z:ℝ):ℝ := -6653*z^3/500000 + 5331903*z^2/25000000 - 563995053889*z/500000000000 + 644917340282529/250000000000000
def WW (z:ℝ):ℝ := 14593370847013*z^4/500000000000000 - 42558535698427869*z^3/125000000000000000 + 367505252385788478191*z^2/2500000000000000… (a table of numbers)
def sk (z u v:ℝ) := 5.856*(QQ z^2-PP z^2)^2+10.356*(2*PP z*QQ z)^2-15*u*(2*pp z*QQ z)^2-8*v*(qq z*(PP z+QQ z))^2-2*WW z^2
lemma pos851 (z:ℝ)  (hb:z ≤ -1487/500) : 0 ≤ sk z (-z - 987/1000) (1851/1000 - z) := by
  refine (hp_pos [ 106128744310022739036537/31250000000000000000000000, 562610893750115212077145129/3906250000000000000000000000, 2225425412307203105579589913447/781250000000000000000000000000, 272267736264089817224245113949146683/7812500000000000000000000000000000, 9215785589220789421156131566552837204909/31250000000000000000000000000000000000, 222695075226786478751763226206864465403649/122070312500000000000000000000000000000, 33063593850600050653491804396219844033318867721/3906250000000000000000000000000000000000000, 115422564416685603752910090499484421304476975329837/3906250000000000000000000000000000000000000000, 2381027522137788858412410564305692911629985561388034259/31250000000000000000000000000000000000000000000000, 542957344692024306310901131314890328841599597002622298371/3906250000000000000000000000000000000000000000000000, 8105544244643123559974134821754384092988558270641240050659/48828125000000000000000000000000000000000000000000000, 881783206371560450342483189875355276993905054379690198375716307/7812500000000000000000000000000000000000000000000000000000,1010649134526014498112381711933759344355109141650736616234977934887/31250000000000000000000000000000000000000000000000000000000000] zero_le_one (sub_nonneg.2 hb) (by simp only [List.Forall]; norm_num)).trans_eq ?_
  simp only [hpo,List.length,sk,PP,QQ,pp,qq,WW]
  ring
lemma pos2286 (z:ℝ) (ha:-1487/500 ≤ z) (hb:z ≤ -3961/2000) : 0 ≤ sk z (-z - 987/1000) (1851/1000 - z) := …  -- left out, as it's much like another proof
lemma pos4285 (z:ℝ) (ha:-3961/2000 ≤ z) (hb:z ≤ -61389/32000) : 0 ≤ sk z (-z - 987/1000) (1851/1000 - z) := …  -- left out, as it's much like another proof
lemma pos6324 (z:ℝ) (ha:-61389/32000 ≤ z) (hb:z ≤ -29701/16000) : 0 ≤ sk z (-z - 987/1000) (1851/1000 - z) := …  -- left out, as it's much like another proof
lemma pos8444 (z:ℝ) (ha:-3961/2000 ≤ z) (hb:z ≤ -29701/16000) : 0 ≤ sk z (-z - 987/1000) (1851/1000 - z) := by
  rcases le_total z (-61389/32000) with h|h
  --> h : z ≤ -61389 / 32000
  exact pos4285 z ha h
  --> h : -61389 / 32000 ≤ z
  exact pos6324 z h hb
lemma pos8639 (z:ℝ) (ha:-29701/16000 ≤ z) (hb:z ≤ -13857/8000) : 0 ≤ sk z (-z - 987/1000) (1851/1000 - z) := …  -- left out, as it's much like another proof
lemma pos10774 (z:ℝ) (ha:-3961/2000 ≤ z) (hb:z ≤ -13857/8000) : 0 ≤ sk z (-z - 987/1000) (1851/1000 - z) := by
  rcases le_total z (-29701/16000) with h|h
  exact pos8444 z ha h
  exact pos8639 z h hb
lemma pos10969 (z:ℝ) (ha:-13857/8000 ≤ z) (hb:z ≤ -1187/800) : 0 ≤ sk z (-z - 987/1000) (1851/1000 - z) := …  -- left out, as it's much like another proof
lemma pos13060 (z:ℝ) (ha:-3961/2000 ≤ z) (hb:z ≤ -1187/800) : 0 ≤ sk z (-z - 987/1000) (1851/1000 - z) := by
  rcases le_total z (-13857/8000) with h|h
  exact pos10774 z ha h
  exact pos10969 z h hb
lemma pos13254 (z:ℝ) (ha:-1187/800 ≤ z) (hb:z ≤ -987/1000) : 0 ≤ sk z (-z - 987/1000) (1851/1000 - z) := …  -- left out, as it's much like another proof
lemma pos15140 (z:ℝ) (ha:-3961/2000 ≤ z) (hb:z ≤ -987/1000) : 0 ≤ sk z (-z - 987/1000) (1851/1000 - z) := by
  rcases le_total z (-1187/800) with h|h
  exact pos13060 z ha h
  exact pos13254 z h hb
lemma pos15332 (z:ℝ) (ha:-1487/500 ≤ z) (hb:z ≤ -987/1000) : 0 ≤ sk z (-z - 987/1000) (1851/1000 - z) := by
  rcases le_total z (-3961/2000) with h|h
  exact pos2286 z ha h
  exact pos15140 z h hb
lemma side0 (z:ℝ)  (hb:z ≤ -987/1000) : 0 ≤ sk z (-z - 987/1000) (1851/1000 - z) := by
  rcases le_total z (-1487/500) with h|h
  exact pos851 z  h
  exact pos15332 z h hb
lemma pos15691 (z:ℝ) (ha:-987/1000 ≤ z) (hb:z ≤ -111/400) : 0 ≤ sk z (z + 987/1000) (1851/1000 - z) := by
  refine (hp_pos [22070903570746328504949143861978360535056384/538731968610684846780159039124365234375, 1687335201861984887000782952318795975789903872/4489433071755707056501325326036376953125, 16054902329165181818762337868513171965409386496/10203256981262970582957557559173583984375, 337898684663264894703165766766763042690792084992/85027141510524754857979646326446533203125, 8597896858407914857077700288245641220080755880612/1275407122657871322869694694896697998046875, 1289630498020347657448300471480616596284216403726859/159425890332233915358711836862087249755859375, 897659732509384784967676074211875605276113056219944407/127540712265787132286969469489669799804687500000, 114083412066847390973524776150076667932826559078427570673/25508142453157426457393893897933959960937500000000, 84045914265729920059364601309190995557653310426433925083277/40813027925051882331830230236694335937500000000000000, 10251197486417583370957985327107883869497835037876199196967/15304885471894455874436336338760375976562500000000000, 63572562698799274997156219415247301213280071708507190987137/435338964533886744872855789191406250000000000000000000, 6115219589956386196561199352776735671203415445422167825419/319248573991516946240094245407031250000000000000000000, 583788195458245915331592705154420608655471426232194230233/510797718386427113984150792651250000000000000000000000] (sub_nonneg.2 ha) (sub_nonneg.2 hb) (by simp only [List.Forall]; norm_num)).trans_eq ?_
  simp only [hpo,List.length,sk,PP,QQ,pp,qq,WW]
  ring
lemma pos17295 (z:ℝ) (ha:-111/400 ≤ z) (hb:z ≤ 54/125) : 0 ≤ sk z (z + 987/1000) (1851/1000 - z) := …  -- left out, as it's much like another proof
lemma pos18999 (z:ℝ) (ha:-987/1000 ≤ z) (hb:z ≤ 54/125) : 0 ≤ sk z (z + 987/1000) (1851/1000 - z) := by
  rcases le_total z (-111/400) with h|h
  --> h : z ≤ -111 / 400
  exact pos15691 z ha h
  --> h : -111 / 400 ≤ z
  exact pos17295 z h hb
lemma pos19185 (z:ℝ) (ha:54/125 ≤ z) (hb:z ≤ 3147/4000) : 0 ≤ sk z (z + 987/1000) (1851/1000 - z) := …  -- left out, as it's much like another proof
lemma pos20834 (z:ℝ) (ha:3147/4000 ≤ z) (hb:z ≤ 2283/2000) : 0 ≤ sk z (z + 987/1000) (1851/1000 - z) := …  -- left out, as it's much like another proof
lemma pos22558 (z:ℝ) (ha:54/125 ≤ z) (hb:z ≤ 2283/2000) : 0 ≤ sk z (z + 987/1000) (1851/1000 - z) := by
  rcases le_total z (3147/4000) with h|h
  --> h : z ≤ 3147 / 4000
  exact pos19185 z ha h
  --> h : 3147 / 4000 ≤ z
  exact pos20834 z h hb
lemma pos22745 (z:ℝ) (ha:2283/2000 ≤ z) (hb:z ≤ 1851/1000) : 0 ≤ sk z (z + 987/1000) (1851/1000 - z) := …  -- left out, as it's much like another proof
lemma pos24442 (z:ℝ) (ha:54/125 ≤ z) (hb:z ≤ 1851/1000) : 0 ≤ sk z (z + 987/1000) (1851/1000 - z) := by
  rcases le_total z (2283/2000) with h|h
  exact pos22558 z ha h
  exact pos22745 z h hb
lemma side1 (z:ℝ) (ha:-987/1000 ≤ z) (hb:z ≤ 1851/1000) : 0 ≤ sk z (z + 987/1000) (1851/1000 - z) := by
  rcases le_total z (54/125) with h|h
  --> h : z ≤ 54 / 125
  exact pos18999 z ha h
  --> h : 54 / 125 ≤ z
  exact pos24442 z h hb
lemma pos24813 (z:ℝ) (ha:1851/1000 ≤ z) (hb:z ≤ 1851/800) : 0 ≤ sk z (z + 987/1000) (z - 1851/1000) := by
  refine (hp_pos [565863944021831488895179805890958728229494253817464332525568/1836949022756568828664392684359969504177570343017578125, 2139360526082544077646480589620424804259738641156066575149056/612316340918856276221464228119989834725856781005859375, 443805781378858707268520372905399088490029308502693515505536/24492653636754251048858569124799593389034271240234375, 25347516485465380696964415599868058011641269525429912741997465536/446378612529846225365447422299472589515149593353271484375, 17806904200566001403091099429450457618690694379585556368532207544/148792870843282075121815807433157529838383197784423828125, 5313135833739891195515349575695047728783166036355287245306986121/29758574168656415024363161486631505967676639556884765625, 153267980092007098594284972624552959469111866287032518054134898839/793561977830837733983017639643506825804710388183593750000, 36294926949201583852281561577673325342082598131476049113940513489/238068593349251320194905291893052047741413116455078125000, 26518348635225722332159456653001419621202797365725690161180807440269/304727799487041689849478773623106621109008789062500000000000, 42624088364749050263384840209130879168931452643261028698667299015607/1218911197948166759397915094492426484436035156250000000000000, 182742486181524365725999448329602621848144981119675457491925226651169/19502579167170668150366641511878823750976562500000000000000000, 11699094656690046498240124012754822728157956899950589991218512296451/7801031666868267260146656604751529500390625000000000000000000, 8098904441477500763367691006841246442683436540866092261099623413779/74889904001935365697407903405614683203750000000000000000000000] (sub_nonneg.2 ha) (sub_nonneg.2 hb) (by simp only [List.Forall]; norm_num)).trans_eq ?_
  simp only [hpo,List.length,sk,PP,QQ,pp,qq,WW]
  ring
lemma pos26711 (z:ℝ) (ha:1851/800 ≤ z) (hb:z ≤ 20361/8000) : 0 ≤ sk z (z + 987/1000) (z - 1851/1000) := …  -- left out, as it's much like another proof
lemma pos28718 (z:ℝ) (ha:20361/8000 ≤ z) (hb:z ≤ 42573/16000) : 0 ≤ sk z (z + 987/1000) (z - 1851/1000) := …  -- left out, as it's much like another proof
lemma pos30713 (z:ℝ) (ha:42573/16000 ≤ z) (hb:z ≤ 5553/2000) : 0 ≤ sk z (z + 987/1000) (z - 1851/1000) := …  -- left out, as it's much like another proof
lemma pos32650 (z:ℝ) (ha:20361/8000 ≤ z) (hb:z ≤ 5553/2000) : 0 ≤ sk z (z + 987/1000) (z - 1851/1000) := by
  rcases le_total z (42573/16000) with h|h
  --> h : z ≤ 42573 / 16000
  exact pos28718 z ha h
  --> h : 42573 / 16000 ≤ z
  exact pos30713 z h hb
lemma pos32843 (z:ℝ) (ha:1851/800 ≤ z) (hb:z ≤ 5553/2000) : 0 ≤ sk z (z + 987/1000) (z - 1851/1000) := by
  rcases le_total z (20361/8000) with h|h
  exact pos26711 z ha h
  exact pos32650 z h hb
lemma pos33033 (z:ℝ) (ha:1851/1000 ≤ z) (hb:z ≤ 5553/2000) : 0 ≤ sk z (z + 987/1000) (z - 1851/1000) := by
  rcases le_total z (1851/800) with h|h
  exact pos24813 z ha h
  exact pos32843 z h hb
lemma pos33222 (z:ℝ) (ha:5553/2000 ≤ z) (hb:z ≤ 1851/500) : 0 ≤ sk z (z + 987/1000) (z - 1851/1000) := …  -- left out, as it's much like another proof
lemma pos35154 (z:ℝ) (ha:1851/1000 ≤ z) (hb:z ≤ 1851/500) : 0 ≤ sk z (z + 987/1000) (z - 1851/1000) := by
  rcases le_total z (5553/2000) with h|h
  exact pos33033 z ha h
  exact pos33222 z h hb
lemma pos35343 (z:ℝ) (ha:1851/500 ≤ z)  : 0 ≤ sk z (z + 987/1000) (z - 1851/1000) := by
  refine (hp_pos [2315892609697658376377791192554093634314414552199125950185980783/1250000000000000000000000000000000000000000000000000000000000, 12060102732759382335291969822073672702900714213455796731159921/1562500000000000000000000000000000000000000000000000000000, 13879767555015472174752492764618965409242083146231420740029/976562500000000000000000000000000000000000000000000000, 60739576580706618363677108642550636622846940047878936463/3906250000000000000000000000000000000000000000000000, 356398368898598574987835039009395488692105903494969587/31250000000000000000000000000000000000000000000000, 4644661985378903697697218436590337725178064814231/781250000000000000000000000000000000000000000, 8855650030197233721431367006311816955567931241/3906250000000000000000000000000000000000000, 124649771834756946341436114706909147281847/195312500000000000000000000000000000000, 4115807638953178785907371120988782361181/31250000000000000000000000000000000000, 151739500539097068818668216962030237/7812500000000000000000000000000000, 1517825130500776312139108402883/781250000000000000000000000000, 463804715667180587141298889/3906250000000000000000000000, 106128744310022739036537/31250000000000000000000000] (sub_nonneg.2 ha) zero_le_one (by simp only [List.Forall]; norm_num)).trans_eq ?_
  simp only [hpo,List.length,sk,PP,QQ,pp,qq,WW]
  ring
lemma side2 (z:ℝ) (ha:1851/1000 ≤ z)  : 0 ≤ sk z (z + 987/1000) (z - 1851/1000) := by
  rcases le_total z (1851/500) with h|h
  exact pos35154 z ha h
  exact pos35343 z h 
lemma skp (z:ℝ) : 0 ≤ sk z |z+0.987| |z-1.851| := by
  rcases abs_cases (z+0.987) with ⟨a,b⟩|⟨a,b⟩ <;> rcases abs_cases (z-1.851) with ⟨c,d⟩|⟨c,d⟩ <;> rw [a,c]
  --> a : |z + 0.987| = z + 0.987;  b : 0 ≤ z + 0.987;  c : |z - 1.851| = z - 1.851;  d : 0 ≤ z - 1.851
  --> ⊢ 0 ≤ sk z (z + 0.987) (z - 1.851)
  · convert side2 z (by linarith) using 2 <;> ring
  --> a : |z + 0.987| = z + 0.987;  b : 0 ≤ z + 0.987;  c : |z - 1.851| = -(z - 1.851);  d : z - 1.851 < 0
  --> ⊢ 0 ≤ sk z (z + 0.987) (-(z - 1.851))
  · convert side1 z (by linarith) (by linarith) using 2 <;> ring
  --> a : |z + 0.987| = -(z + 0.987);  b : z + 0.987 < 0;  c : |z - 1.851| = z - 1.851;  d : 0 ≤ z - 1.851
  --> ⊢ 0 ≤ sk z (-(z + 0.987)) (z - 1.851)
  · linarith
  --> a : |z + 0.987| = -(z + 0.987);  b : z + 0.987 < 0;  c : |z - 1.851| = -(z - 1.851)
  --> d : z - 1.851 < 0  ⊢ 0 ≤ sk z (-(z + 0.987)) (-(z - 1.851))
  · convert side0 z (by linarith) using 2 <;> ring
end
end

-- Module Main
theorem Facts.Up (h : _root_.Facts) : Up.Facts :=
  ⟨h.1, h.2.1, h.2.2.1, h.2.2.2.1, trivial⟩
section
noncomputable section
open QM
def dn (z:ℝ) := PP z^2+QQ z^2
lemma dnp (z:ℝ) : 0<dn z := by
  by_contra h
  --> h : ¬0 < dn z  ⊢ False
  unfold dn at h
  --> h : ¬0 < PP z ^ 2 + QQ z ^ 2
  have a : PP z=0 := by nlinarith [sq_nonneg (QQ z)]
  have b : QQ z=0 := by nlinarith [sq_nonneg (PP z)]
  unfold PP at a
  --> a : 153741 * z ^ 3 / 1000000 - 270745699 * z ^ 2 / 1000000000 + 239304401487 * z / 1000000000000 + 647768221034823 / 1000000000000000 = 0
  unfold QQ at b
  --> b : -6653 * z ^ 3 / 500000 + 5331903 * z ^ 2 / 25000000 - 563995053889 * z / 500000000000 + 644917340282529 / 250000000000000 = 0
  grind
def ca (z:ℝ) := (QQ z^2-PP z^2)/dn z
def cb (z:ℝ) := 2*PP z*QQ z/dn z
lemma cab (z:ℝ) : ca z^2+cb z^2=1 := by
  have := dnp z
  --> this : 0 < dn z
  unfold ca cb; field_simp; unfold dn; /-> ⊢ (QQ z ^ 2 - PP z ^ 2) ^ 2 + QQ z ^ 2 * PP z ^ 2 * 2 ^ 2 = (PP z ^ 2 + QQ z ^ 2) ^ 2 -/ ring
lemma sa : ContDiff ℝ (⊤:ℕ∞) ca := ContDiff.div (by unfold PP QQ; fun_prop) (by unfold dn PP QQ; fun_prop) fun z=>(dnp z).ne'
lemma sb : ContDiff ℝ (⊤:ℕ∞) cb := ContDiff.div (by unfold PP QQ; fun_prop) (by unfold dn PP QQ; fun_prop) fun z=>(dnp z).ne'
def th (z:ℝ) := 2*WW z/dn z
lemma der (z:ℝ) : HasDerivAt ca (-th z*cb z) z ∧ HasDerivAt cb (th z*ca z) z := by
  have p := (show DifferentiableAt ℝ PP z by unfold PP; fun_prop).hasDerivAt
  --> p : HasDerivAt PP (deriv PP z) z
  have q := (show DifferentiableAt ℝ QQ z by unfold QQ; fun_prop).hasDerivAt
  --> q : HasDerivAt QQ (deriv QQ z) z
  have w : WW z=deriv PP z*QQ z-PP z*deriv QQ z := by
    unfold PP QQ WW
    simp (disch:=fun_prop) only [deriv_fun_add,deriv_fun_sub,deriv_div_const,deriv_fun_mul,deriv_const,deriv_pow_field,deriv_id'']
    norm_num; ring
  have n : PP z^2+QQ z^2≠0 := (dnp z).ne'
  have d := (p.fun_pow 2).fun_add (q.fun_pow 2)
  --> d : HasDerivAt (fun i => PP i ^ 2 + QQ i ^ 2) (↑2 * PP z ^ (2 - 1) * deriv PP z + ↑2 * QQ z ^ (2 - 1) * deriv QQ z) z
  refine ⟨(((q.fun_pow 2).fun_sub (p.fun_pow 2)).fun_div d n).congr_deriv ?_,(((p.const_mul 2).fun_mul q).fun_div d n).congr_deriv ?_⟩ <;>
  · simp only [th,ca,cb,dn,w]; norm_num; field_simp; ring
lemma ptw (x:Space) : 15*(cb (x 2)^2/‖x-cA‖)+8*(ca (x 2)^2/‖x-cB‖)+th (x 2)^2/2 ≤ 5.856*ca (x 2)^2+10.356*cb (x 2)^2 := by
  have k (c:Space) (w d f:ℝ) (h:x 2-c 2=d) (e:f=d*w) : f^2/‖x-c‖ ≤ |d| *w^2 := by
    have : |d| ≤ ‖x-c‖ := by simpa [h] using PiLp.norm_apply_le (x-c) 2
    apply div_le_of_le_mul₀ (by positivity) (by positivity)
    --> ⊢ f ^ 2 ≤ |d| * w ^ 2 * ‖x - c‖
    calc _ = |d| *w^2*|d| := by rw [e,mul_pow,←sq_abs d]; /-> ⊢ |d| ^ 2 * w ^ 2 = |d| * w ^ 2 * |d| -/ ring
      _  ≤  _ := by gcongr
  generalize x 2=z at *
  --> z : ℝ;  k : ∀ (c : Space) (w d f : ℝ), z - c.ofLp 2 = d → f = d * w → f ^ 2 / ‖x - c‖ ≤ |d| * w ^ 2
  --> ⊢ 15 * (cb z ^ 2 / ‖x - cA‖) + 8 * (ca z ^ 2 / ‖x - cB‖) + th z ^ 2 / 2 ≤ 5.856 * ca z ^ 2 + 10.356 * cb z ^ 2
  have a := k cA (2*pp z*QQ z/dn z) (z+0.987) (cb z) (by simp [cA]) (by unfold cb PP pp; /-> ⊢ 2 * (153741 * z ^ 3 / 1000000 - 270745699 * z ^ 2 / 1000000000 + 239304401487 * z / 1000000000000 + 647768221034823 / 1000000000000000) * QQ z / dn z = (z + 0.987) * (2 * (153741 * z ^ 2 / 1000000 - 211244033 * z / 500000000 + 656300122629 / 1000000000000) * QQ z / dn z) -/ ring)
  --> a : cb z ^ 2 / ‖x - cA‖ ≤ |z + 0.987| * (2 * pp z * QQ z / dn z) ^ 2
  have b := k cB (-qq z*(PP z+QQ z)/dn z) (z-1.851) (ca z) (by simp [cB]) (by unfold ca PP QQ qq; ring)
  --> b : ca z ^ 2 / ‖x - cB‖ ≤ |z - 1.851| * (-qq z * (PP z + QQ z) / dn z) ^ 2
  have c := mul_nonneg (skp z) (sq_nonneg (dn z)⁻¹)
  --> c : 0 ≤ sk z |z + 0.987| |z - 1.851| * (dn z)⁻¹ ^ 2
  simp only [sk,ca,cb,th] at *
  --> a : (2 * PP z * QQ z / dn z) ^ 2 / ‖x - cA‖ ≤ |z + 0.987| * (2 * pp z * QQ z / dn z) ^ 2
  --> b : ((QQ z ^ 2 - PP z ^ 2) / dn z) ^ 2 / ‖x - cB‖ ≤ |z - 1.851| * (-qq z * (PP z + QQ z) / dn z) ^ 2
  --> c : 0 ≤ (5.856 * (QQ z ^ 2 - PP z ^ 2) ^ 2 + 10.356 * (2 * PP z * QQ z) ^ 2 - 15 * |z + 0.987| * (2 * pp z * QQ z) ^ 2 - 8 * |z - 1.851| * (qq z * (PP z + QQ z)) ^ 2 - 2 * WW z ^ 2) * (dn z)⁻¹ ^ 2
  --> ⊢ 15 * ((2 * PP z * QQ z / dn z) ^ 2 / ‖x - cA‖) + 8 * (((QQ z ^ 2 - PP z ^ 2) / dn z) ^ 2 / ‖x - cB‖) + (2 * WW z / dn z) ^ 2 / 2 ≤ 5.856 * ((QQ z ^ 2 - PP z ^ 2) / dn z) ^ 2 + 10.356 * (2 * PP z * QQ z / dn z) ^ 2
  linear_combination 15*a+8*b+c
lemma tm {f:ℝ→ℝ} (h:ContDiff ℝ (⊤:ℕ∞) f) {u:Space→ℝ} (hu:Test u) : Test fun x:Space=>f (x 2)*u x :=
  ⟨(h.comp (by fun_prop)).mul hu.smooth,hu.compact.mul_left⟩
lemma loc {u:Space→ℝ} (hu:Test u) (f g:Space→ℝ) (hf:Test f) (hg:Test g) (a:f=fun x=>ca (x 2)*u x) (b:g=fun x=>cb (x 2)*u x) :
    form₁ (fun x=> -15/‖x-cA‖) f f+form₁ (fun x=> -8/‖x-cB‖) g g+12.5*(∫x,f x^2)+8*(∫x,g x^2) ≤ form₁ vv u u+18.356*∫x,u x^2 := by
  simp only [form₁,←integral_const_mul]
  --> ⊢ (((∫ (x : Space), ∑ k, pd (unit k) f x * pd (unit k) f x / 2 + -15 / ‖x - cA‖ * (f x * f x)) + ∫ (x : Space), ∑ k, pd (unit k) g x * pd (unit k) g x / 2 + -8 / ‖x - cB‖ * (g x * g x)) + ∫ (a : Space), 12.5 * f a ^ 2) + ∫ (a : Space), 8 * g a ^ 2 ≤ (∫ (x : Space), ∑ k, pd (unit k) u x * pd (unit k) u x / 2 + vv x * (u x * u x)) + ∫ (a : Space), 18.356 * u a ^ 2
  iterate 4 rw [←integral_add (by fun_prop) (by fun_prop)]
  --> ⊢ ∫ (a : Space), ∑ k, pd (unit k) f a * pd (unit k) f a / 2 + -15 / ‖a - cA‖ * (f a * f a) + (∑ k, pd (unit k) g a * pd (unit k) g a / 2 + -8 / ‖a - cB‖ * (g a * g a)) + 12.5 * f a ^ 2 + 8 * g a ^ 2 ≤ ∫ (a : Space), ∑ k, pd (unit k) u a * pd (unit k) u a / 2 + vv a * (u a * u a) + 18.356 * u a ^ 2
  refine integral_mono (by fun_prop) (by fun_prop) fun x=>?_
  --> x : Space
  --> ⊢ ∑ k, pd (unit k) f x * pd (unit k) f x / 2 + -15 / ‖x - cA‖ * (f x * f x) + (∑ k, pd (unit k) g x * pd (unit k) g x / 2 + -8 / ‖x - cB‖ * (g x * g x)) + 12.5 * f x ^ 2 + 8 * g x ^ 2 ≤ ∑ k, pd (unit k) u x * pd (unit k) u x / 2 + vv x * (u x * u x) + 18.356 * u x ^ 2
  have k {c:ℝ→ℝ} {d} (h:HasDerivAt c d (x 2)) (k) : pd (unit k) (fun y:Space=>c (y 2)*u y) x=d*(if 2=k then 1 else 0)*u x+c (x 2)*pd (unit k) u x := by
    have e : DifferentiableAt ℝ (fun y:Space=>y 2) x := by fun_prop
    rw [pd_mul (f:=fun y:Space=>c (y 2)) (h.differentiableAt.comp x e) (hu.smooth.differentiable (by simp) x),pd_comp (f:=fun y:Space=>y 2) h e,pd_coord]
  subst a b
  --> hf : Test fun x => ca (x.ofLp 2) * u x;  hg : Test fun x => cb (x.ofLp 2) * u x  ⊢ (long)
  simp only [k (der _).1,k (der _).2,Fin.sum_univ_three,vv,Fin.reduceEq,if_true,if_false]
  linear_combination u x^2*ptw x+((pd (unit 0) u x^2+pd (unit 1) u x^2+pd (unit 2) u x^2)/2+u x^2*(th (x 2)^2/2+18.356-15/‖x-cA‖-8/‖x-cB‖))*cab (x 2)
lemma orb {f:ℝ→ℝ} (h:Continuous f) (b:∀z,f z^2 ≤ 1) {Z:ℝ} (z:0<Z) (c:Space) {n q} (hq:q∈hydrogenShells n) :
    Rapid (fun x:Space=>hydrogenState Z q (x-c)*f (x 2)) ∧ (∫x:Space,(hydrogenState Z q (x-c)*f (x 2))^2) ≤ 1 ∧ 0 ≤ bohrLevel Z n-bohrLevel Z (q.2.2+q.1) := by
  have t := trial_hydrogenState z hq
  --> t : Trial (hydrogenState Z q)
  have r : Rapid fun x=>hydrogenState Z q (x-c) := Trial.rapid (by fun_prop)
  refine ⟨⟨r.measurable.mul (by fun_prop),fun n=>(r.decay n).imp fun C H x=>le_trans ?_ (H x)⟩,?_,?_⟩
  --> hq : q ∈ hydrogenShells n✝;  C : ℝ
  --> H : ∀ (x : Space), (1 + ‖x‖) ^ n * |hydrogenState Z q (x - c)| ≤ C;  x : Space
  --> ⊢ (1 + ‖x‖) ^ n * |hydrogenState Z q (x - c) * f (x.ofLp 2)| ≤ (1 + ‖x‖) ^ n * |hydrogenState Z q (x - c)|
  · rw [abs_mul]
    --> ⊢ (1 + ‖x‖) ^ n * (|hydrogenState Z q (x - c)| * |f (x.ofLp 2)|) ≤ (1 + ‖x‖) ^ n * |hydrogenState Z q (x - c)|
    exact mul_le_mul_of_nonneg_left (mul_le_of_le_one_right (abs_nonneg _) ((sq_le_one_iff_abs_le_one _).1 (b _))) (by positivity)
  --> ⊢ ∫ (x : Space), (hydrogenState Z q (x - c) * f (x.ofLp 2)) ^ 2 ≤ 1
  · have e := hydrogenState_orthonormal z hq hq
    --> e : ∫ (x : Space), hydrogenState Z q x * hydrogenState Z q x = if q = q then 1 else 0
    rw [if_pos rfl,←integral_sub_right_eq_self _ c] at e
    --> e : ∫ (x : Space), hydrogenState Z q (x - c) * hydrogenState Z q (x - c) ∂volume = 1
    refine (integral_mono_of_nonneg (.of_forall fun x=>sq_nonneg _) (integrable_of_integral_eq_one e) (.of_forall fun x=>?_)).trans e.le
    --> x : Space  ⊢ … ≤ (fun x => hydrogenState Z q (x - c) * hydrogenState Z q (x - c)) x
    dsimp only
    --> ⊢ (hydrogenState Z q (x - c) * f (x.ofLp 2)) ^ 2 ≤ hydrogenState Z q (x - c) * hydrogenState Z q (x - c)
    linear_combination hydrogenState Z q (x-c)^2*b (x 2)
  --> ⊢ 0 ≤ bohrLevel Z n - bohrLevel Z (q.2.2 + q.1)
  · have := (Finset.mem_filter.1 hq).2.2.le
    --> this : q.2.2 + q.1 ≤ n
    rw [sub_nonneg]; unfold bohrLevel; /-> ⊢ -(Z / (↑(q.2.2 + q.1) + 1)) ^ 2 / 2 ≤ -(Z / (↑n + 1)) ^ 2 / 2 -/ gcongr
lemma fil {ψ:Config 23→ℝ} (t:Test ψ) (p:Pauli 12 ψ) (n:∫x,ψ x^2=1) (s:ℕ) :
    spinCount 23 12 s*(-18.356:ℝ)-186.5 ≤ ∑i with spin 12 i=s,((∫x,gradSqOf i ψ x)/2+∫x,vv (x i)*ψ x^2) := by
  obtain ⟨T,hT⟩ : ∃T,T=(hydrogenShells 2).disjSum (hydrogenShells 1) := ⟨_,rfl⟩
  let w := Sum.elim (fun q:ℕ×ℤ×ℕ=>bohrLevel 15 2-bohrLevel 15 (q.2.2+q.1)) (fun q:ℕ×ℤ×ℕ=>bohrLevel 8 1-bohrLevel 8 (q.2.2+q.1))
  let f := Sum.elim (fun q (x:Space)=>hydrogenState 15 q (x-cA)*ca (x 2)) (fun q (x:Space)=>hydrogenState 8 q (x-cB)*cb (x 2))
  have o : ∀a∈T,Rapid (f a) ∧ (∫x,f a x^2) ≤ 1 ∧ 0 ≤ w a := by
    rw [hT]
    --> ⊢ ∀ a ∈ (hydrogenShells 2).disjSum (hydrogenShells 1), Rapid (f a) ∧ ∫ (x : Space), f a x ^ 2 ≤ 1 ∧ 0 ≤ w a
    rintro (q|q) h
    --> q : ℕ × ℤ × ℕ;  h : Sum.inl q ∈ (hydrogenShells 2).disjSum (hydrogenShells 1)
    --> ⊢ Rapid (f (Sum.inl q)) ∧ ∫ (x : Space), f (Sum.inl q) x ^ 2 ≤ 1 ∧ 0 ≤ w (Sum.inl q)
    · exact orb sa.continuous (fun z=>by nlinarith [cab z]) (Z:=15) (by norm_num) cA (Finset.inl_mem_disjSum.1 h)
    --> q : ℕ × ℤ × ℕ;  h : Sum.inr q ∈ (hydrogenShells 2).disjSum (hydrogenShells 1)
    --> ⊢ Rapid (f (Sum.inr q)) ∧ ∫ (x : Space), f (Sum.inr q) x ^ 2 ≤ 1 ∧ 0 ≤ w (Sum.inr q)
    · exact orb sb.continuous (fun z=>by nlinarith [cab z]) (Z:=8) (by norm_num) cB (Finset.inr_mem_disjSum.1 h)
  have F := filling_squares (t:=T) (w:=w) (f:=f) (e:= -18.356) s (by norm_num) p t wv (fun a h=>(o a h).1) (fun a h=>(o a h).2.2) (fun u hu=>by
    --> u : Space → ℝ;  hu : Test u
    --> ⊢ -18.356 * ∫ (y : Space), u y ^ 2 ≤ form₁ vv u u + ∑ a ∈ T, w a * (∫ (y : Space), f a y * u y) ^ 2
    have a := hydrogen_shells (Z:=15) (by norm_num) cA 2 (tm sa hu)
    --> a : (bohrLevel 15 2 * ∫ (x : Space), (ca (x.ofLp 2) * u x) ^ 2) - ∑ q ∈ hydrogenShells 2, (bohrLevel 15 2 - bohrLevel 15 (q.2.2 + q.1)) * (∫ (x : Space), hydrogenState 15 q (x - cA) * (ca (x.ofLp 2) * u x)) ^ 2 ≤ form₁ (fun x => -15 / ‖x - cA‖) (fun x => ca (x.ofLp 2) * u x) fun x => ca (x.ofLp 2) * u x
    have b := hydrogen_shells (Z:=8) (by norm_num) cB 1 (tm sb hu)
    --> b : (bohrLevel 8 1 * ∫ (x : Space), (cb (x.ofLp 2) * u x) ^ 2) - ∑ q ∈ hydrogenShells 1, (bohrLevel 8 1 - bohrLevel 8 (q.2.2 + q.1)) * (∫ (x : Space), hydrogenState 8 q (x - cB) * (cb (x.ofLp 2) * u x)) ^ 2 ≤ form₁ (fun x => -8 / ‖x - cB‖) (fun x => cb (x.ofLp 2) * u x) fun x => cb (x.ofLp 2) * u x
    have c := loc hu _ _ (tm sa hu) (tm sb hu) rfl rfl
    --> c : (((form₁ (fun x => -15 / ‖x - cA‖) (fun x => ca (x.ofLp 2) * u x) fun x => ca (x.ofLp 2) * u x) + form₁ (fun x => -8 / ‖x - cB‖) (fun x => cb (x.ofLp 2) * u x) fun x => cb (x.ofLp 2) * u x) + 12.5 * ∫ (x : Space), (ca (x.ofLp 2) * u x) ^ 2) + 8 * ∫ (x : Space), (cb (x.ofLp 2) * u x) ^ 2 ≤ form₁ vv u u + 18.356 * ∫ (x : Space), u x ^ 2
    have d : bohrLevel 15 2= -12.5 := by norm_num [bohrLevel]
    have e : bohrLevel 8 1= -8 := by norm_num [bohrLevel]
    simp only [hT,Finset.sum_disjSum,w,f,Sum.elim_inl,Sum.elim_inr,mul_assoc,d,e] at a b ⊢
    --> a : (-12.5 * …) - ∑ x ∈ hydrogenShells 2, (-12.5 - bohrLevel 15 (x.2.2 + x.1)) * (∫ (x_1 : Space), hydrogenState 15 x (x_1 - cA) * (ca (x_1.ofLp 2) * u x_1)) ^ 2 ≤ …
    --> b : (-8 * …) - ∑ x ∈ hydrogenShells 1, (-8 - bohrLevel 8 (x.2.2 + x.1)) * (∫ (x_1 : Space), hydrogenState 8 x (x_1 - cB) * (cb (x_1.ofLp 2) * u x_1)) ^ 2 ≤ …
    --> ⊢ -18.356 * ∫ (y : Space), u y ^ 2 ≤ form₁ vv u u + (∑ x ∈ hydrogenShells 2, (-12.5 - bohrLevel 15 (x.2.2 + x.1)) * (∫ (y : Space), hydrogenState 15 x (y - cA) * (ca (y.ofLp 2) * u y)) ^ 2 + ∑ x ∈ hydrogenShells 1, (-8 - bohrLevel 8 (x.2.2 + x.1)) * (∫ (y : Space), hydrogenState 8 x (y - cB) * (cb (y.ofLp 2) * u y)) ^ 2)
    linarith)
  --> F : (↑(spinCount 23 12 s) * -18.356 - ∑ a ∈ T, w a * ∫ (y : Space), f a y ^ 2) * ∫ (x : Config 23), ψ x ^ 2 ≤ ∑ i with spin 12 i = s, ((∫ (x : Config 23), gradSqOf i ψ x) / 2 + ∫ (x : Config 23), vv (x i) * ψ x ^ 2)
  have a := Finset.sum_le_sum fun a h=>mul_le_of_le_one_right (o a h).2.2 (o a h).2.1
  --> a : ∑ i ∈ T, w i * ∫ (x : Space), f i x ^ 2 ≤ ∑ i ∈ T, w i
  have b : ∑a∈T,w a=186.5 := by
    simp only [hT,Finset.sum_disjSum,sum_hydrogenShells,w]
    norm_num [Finset.sum_range_succ,bohrLevel]
  rw [n] at F
  --> F : (↑(spinCount 23 12 s) * -18.356 - ∑ a ∈ T, w a * ∫ (y : Space), f a y ^ 2) * 1 ≤ ∑ i with spin 12 i = s, ((∫ (x : Config 23), gradSqOf i ψ x) / 2 + ∫ (x : Config 23), vv (x i) * ψ x ^ 2)
  linarith
lemma bnd {ψ} (h:(molecule 23 12 nuclei).IsState ψ) : mean (pairSum fun r=>1/r) ψ+nuclearRepulsion nuclei-795.188 ≤ (molecule 23 12 nuclei).energy ψ := by
  obtain ⟨a,b,p,n⟩ := h
  --> a : ContDiff ℝ (↑⊤) ψ;  b : HasCompactSupport ψ;  p : (molecule 23 12 nuclei).Allowed ψ
  --> n : ∫ (x : Fin 23 → Space), ψ x ^ 2 = 1
  have t : Test ψ := ⟨a,b⟩
  have F := add_spins (fil t p n 0) (fil t p n 1)
  --> F : ↑(spinCount 23 12 0) * -18.356 - 186.5 + (↑(spinCount 23 12 1) * -18.356 - 186.5) ≤ ∑ i, ((∫ (x : Config 23), gradSqOf i ψ x) / 2 + ∫ (x : Config 23), vv (x i) * ψ x ^ 2)
  have w : Weight (pairSum (N:=23) fun r=>1/r) := by unfold pairSum; /-> ⊢ Weight fun x => ∑ i, ∑ j < i, (fun r => 1 / r) ‖x i - x j‖ -/ fun_prop
  have e (x) : (molecule 23 12 nuclei).potential x=pairSum (fun r=>1/r) x+∑i,vv (x i)+nuclearRepulsion nuclei := by
    simp only [←vve,pairSum,←Finset.sum_add_distrib,←sub_eq_add_neg]; /-> ⊢ (molecule 23 12 nuclei).potential x = ∑ x_1, (∑ x_2 < x_1, 1 / ‖x x_1 - x x_2‖ - (List.map (fun n => n.1 / ‖x x_1 - n.2‖) nuclei).sum) + nuclearRepulsion nuclei -/ rfl
  have v (i) : Integrable fun x:Config 23=>vv (x i)*ψ x^2 := by unfold vv; /-> ⊢ Integrable (fun x => (-15 * (1 / ‖x i - cA‖) + -8 * (1 / ‖x i - cB‖)) * ψ x ^ 2) volume -/ fun_prop
  have V := integrable_finsetSum Finset.univ fun i _=>v i
  --> V : Integrable (fun a => ∑ i, vv (a i) * ψ a ^ 2) volume
  rw [energy_eq (regular_molecule _ _ _).weight t.trial]
  --> ⊢ … ≤ ∑ i, (∫ (x : Config 23), gradSqOf i ψ x) / (2 * (molecule 23 12 nuclei).mass i) + ∫ (x : Fin 23 → Space), (molecule 23 12 nuclei).potential x * ψ x ^ 2
  generalize (pairSum (N:=23) fun r=>1/r)=W at *
  --> W : (Fin 23 → Space) → ℝ;  w : Weight W
  --> e : ∀ (x : Fin 23 → Space), (molecule 23 12 nuclei).potential x = W x + ∑ i, vv (x i) + nuclearRepulsion nuclei
  --> ⊢ mean W ψ + nuclearRepulsion nuclei - 795.188 ≤ …
  have I : Integrable fun x=>W x*ψ x^2 := by fun_prop
  simp only [e,add_mul,Finset.sum_mul]
  --> ⊢ … ≤ … + ∫ (x : Fin 23 → Space), W x * ψ x ^ 2 + ∑ i, vv (x i) * ψ x ^ 2 + nuclearRepulsion nuclei * ψ x ^ 2
  rw [integral_add (by exact I.add V) (by fun_prop),integral_add I V,integral_finsetSum _ fun i _=>v i,integral_const_mul,n]
  --> ⊢ … ≤ … + (((∫ (a : Fin 23 → Space), W a * ψ a ^ 2) + ∑ i, ∫ (a : Config 23), vv (a i) * ψ a ^ 2) + nuclearRepulsion nuclei * 1)
  norm_num [spinCount,Finset.sum_add_distrib] at F
  --> F : -(198797 / 250) ≤ ∑ x, (∫ (x_1 : Config 23), gradSqOf x ψ x_1) / 2 + ∑ x, ∫ (x_1 : Config 23), vv (x_1 x) * ψ x_1 ^ 2
  simp only [molecule,mul_one,mean]
  --> ⊢ (∫ (x : Fin 23 → Space), W x * ψ x ^ 2) + nuclearRepulsion nuclei - 795.188 ≤ ∑ x, (∫ (x_1 : Config 23), gradSqOf x ψ x_1) / 2 + (((∫ (x : Fin 23 → Space), W x * ψ x ^ 2) + …) + nuclearRepulsion nuclei)
  linarith
end
theorem main : Facts → Claim (0.0) ∧ ¬Claim (337.369) := by
  intro h
  --> h : Facts
  have k : quantity∈Set.Icc 0 337.368 := (QM.regular_molecule 23 12 nuclei).groundValue_mem (by
    --> ⊢ ∀ᶠ (ψ : QM.Config 23 → ℝ) in QM.nearGround (molecule 23 12 nuclei), mean (pairSum fun r => 1 / r) ψ ∈ Set.Icc 0 337.368
    filter_upwards [QM.nearGround_state (upp h.Up)] with ψ ⟨a,b⟩
    --> ψ : QM.Config 23 → ℝ;  a : (molecule 23 12 nuclei).IsState ψ
    --> b : (molecule 23 12 nuclei).energy ψ < nuclearRepulsion nuclei - 457.82
    exact ⟨integral_nonneg fun x=>by unfold pairSum; positivity,by linarith [bnd a]⟩)
  unfold Claim
  --> ⊢ 0.0 ≤ quantity ∧ ¬337.369 ≤ quantity
  exact ⟨by linarith [k.1],by linarith [k.2]⟩
end
```
